# BeLiH₂⁺: ³Δ: bounds proved in Lean

## Problem

I want rigorous lower and upper bounds on the lowest energy, in hartree, of the cluster BeLiH₂⁺, among states with the symmetry ³Δ (total spin 1, orbital angular momentum ±2 about the axis). The Hamiltonian is the nonrelativistic Coulomb one, with fixed point nuclei, and the energy includes their repulsion. The Lean file below gives their positions in bohr.

## Result

The exact value is between -57.2612 and 6.667.

## The claim in Lean 4

```lean
import Mathlib

open MeasureTheory

abbrev Space := EuclideanSpace ℝ (Fin 3)

/-- `N` quantum particles: their masses, their potential energy, and a condition on their wave function. -/
structure Particles (N : ℕ) where
  mass : Fin N → ℝ
  potential : (Fin N → Space) → ℝ
  Allowed : ((Fin N → Space) → ℝ) → Prop

def Particles.IsState {N : ℕ} (S : Particles N) (ψ : (Fin N → Space) → ℝ) : Prop :=
  ContDiff ℝ (⊤ : ℕ∞) ψ ∧ HasCompactSupport ψ ∧ S.Allowed ψ ∧ ∫ x, ψ x ^ 2 = 1

noncomputable def kinetic {N : ℕ} (mass : Fin N → ℝ) (ψ : (Fin N → Space) → ℝ)
    (x : Fin N → Space) : ℝ :=
  ∑ i, ∑ k, fderiv ℝ ψ x (Pi.single i (EuclideanSpace.single k 1)) ^ 2 / (2 * mass i)

noncomputable def Particles.energy {N : ℕ} (S : Particles N) (ψ : (Fin N → Space) → ℝ) : ℝ :=
  ∫ x, (kinetic S.mass ψ x + S.potential x * ψ x ^ 2)

noncomputable def Particles.groundEnergy {N : ℕ} (S : Particles N) : ℝ :=
  sInf (S.energy '' {ψ | S.IsState ψ})

/-- The Pauli principle for electrons, of which the first `up` have spin up and the rest spin down. -/
def Pauli {N : ℕ} (up : ℕ) (ψ : (Fin N → Space) → ℝ) : Prop :=
  ∀ i j : Fin N, i ≠ j → (i.val < up ↔ j.val < up) → ∀ x, ψ (x ∘ Equiv.swap i j) = -ψ x

/-- The Coulomb energy of electrons at `x`, among nuclei given as (charge, position). -/
noncomputable def coulomb {N : ℕ} (nuclei : List (ℝ × Space)) (x : Fin N → Space) : ℝ :=
  ∑ i, ((∑ j ∈ Finset.Iio i, 1 / ‖x i - x j‖) - (nuclei.map fun n => n.1 / ‖x i - n.2‖).sum)

/-- The Coulomb repulsion of the nuclei, with each pair counted once. -/
noncomputable def nuclearRepulsion : List (ℝ × Space) → ℝ
  | [] => 0
  | n :: rest => (rest.map fun m => n.1 * m.1 / ‖n.2 - m.2‖).sum + nuclearRepulsion rest

/-- `N` electrons, `up` of them with spin up, among fixed nuclei. -/
noncomputable def molecule (N up : ℕ) (nuclei : List (ℝ × Space)) : Particles N where
  mass _ := 1
  potential x := coulomb nuclei x + nuclearRepulsion nuclei
  Allowed := Pauli up

/-- The same particles, with a further condition on their wave function. -/
def Particles.restrict {N : ℕ} (S : Particles N) (P : ((Fin N → Space) → ℝ) → Prop) : Particles N :=
  { S with Allowed := fun ψ => S.Allowed ψ ∧ P ψ }

/-- The same particles, with `V` added to their potential energy. -/
def Particles.perturb {N : ℕ} (S : Particles N) (V : (Fin N → Space) → ℝ) : Particles N :=
  { S with potential := fun x => S.potential x + V x }

/-- The energy levels, by the min-max principle. They are counted from 0, with multiplicity. -/
noncomputable def Particles.level {N : ℕ} (S : Particles N) (k : ℕ) : ℝ :=
  sInf {E | ∃ ψ : Fin (k + 1) → (Fin N → Space) → ℝ, ∀ c : Fin (k + 1) → ℝ, ∑ a, c a ^ 2 = 1 →
    S.IsState (∑ a, c a • ψ a) ∧ S.energy (∑ a, c a • ψ a) ≤ E}

noncomputable def mean {N : ℕ} (f ψ : (Fin N → Space) → ℝ) : ℝ :=
  ∫ x, f x * ψ x ^ 2

/-- The value of `A` in the ground state, or its least value if there are several: the lower limit of
`A ψ` as the energy of `ψ` tends to the lowest. -/
noncomputable def Particles.groundValue {N : ℕ} (S : Particles N) (A : ((Fin N → Space) → ℝ) → ℝ) : ℝ :=
  sSup {a | ∃ ε > 0, ∀ ψ, S.IsState ψ → S.energy ψ ≤ S.groundEnergy + ε → a ≤ A ψ}

/-- Fock's condition that the spin can't be raised. With `Pauli up`, it makes the total spin exactly `up - N / 2`. -/
def PureSpin {N : ℕ} (up : ℕ) (ψ : (Fin N → Space) → ℝ) : Prop :=
  ∀ j : Fin N, up ≤ j.val → ∀ x, ψ x = ∑ i : Fin N with i.val < up, ψ (x ∘ Equiv.swap i j)

noncomputable def rotateAboutZ (θ : ℝ) (r : Space) : Space :=
  !₂[Real.cos θ * r 0 - Real.sin θ * r 1, Real.sin θ * r 0 + Real.cos θ * r 1, r 2]

/-- `ψ` combines only the total orbital angular momenta `m` and `-m` about the z axis. -/
def HasAxialMomentum {N : ℕ} (m : ℕ) (ψ : (Fin N → Space) → ℝ) : Prop :=
  ∀ θ x, ψ (rotateAboutZ θ ∘ x) + ψ (rotateAboutZ (-θ) ∘ x) = 2 * Real.cos (m * θ) * ψ x

noncomputable def nuclei : List (ℝ × Space) :=
  [(4, !₂[0, 0, -1.976]), (3, !₂[0, 0, 3.916]), (1, !₂[0, 0, -4.449]),
   (1, !₂[0, 0, 0.604])]

noncomputable def states : Particles 8 :=
  (molecule 8 5 nuclei).restrict fun ψ =>
    PureSpin 5 ψ ∧
    HasAxialMomentum 2 ψ

noncomputable def quantity : ℝ :=
  states.groundEnergy

def Claim (bound : ℝ) : Prop :=
  bound ≤ quantity
```

No numerical facts are assumed, so `Facts` below is just `True`.

## Proof

Comments that start with `-->` or `/->` are Lean's own output: what is new in the first goal and its hypotheses before the next tactic, apart from very long entries. In them, … is a subterm that hasn't changed since that goal or hypothesis was last shown.

```lean
noncomputable section
open Filter Topology
def ff (Z R r:ℝ) := Z*(max (1-(r/R)^3) 0)^2
def fd (Z R r:ℝ) := -(6*Z*max (1-(r/R)^3) 0*r^2/R^3)
lemma dm (x:ℝ) : HasDerivAt (fun x:ℝ=>(max x 0)^2) (2*max x 0) x := …  -- left out, as it's proved elsewhere
lemma df (Z R r:ℝ) : HasDerivAt (ff Z R) (fd Z R r) r :=
 (((dm _).comp r ((((hasDerivAt_id' r).div_const R).fun_pow 3).const_sub 1)).const_mul Z).congr_deriv (by simp only [fd];push_cast;/-> ⊢ Z * (2 * max (1 - (r / R) ^ 3) 0 * -(3 * (r / R) ^ 2 * (1 / R))) = -(6 * Z * max (1 - (r / R) ^ 3) 0 * r ^ 2 / R ^ 3) -/ ring)
@[fun_prop] lemma cf (Z R:ℝ) : ContDiff ℝ 1 (ff Z R) := by
 refine contDiff_one_iff_deriv.2 ⟨fun r=>(df Z R r).differentiableAt,?_⟩
 --> ⊢ Continuous (deriv (ff Z R))
 rw [funext fun r=>(df Z R r).deriv];unfold fd;/-> ⊢ Continuous fun r => -(6 * Z * max (1 - (r / R) ^ 3) 0 * r ^ 2 / R ^ 3) -/ fun_prop
def U (Z R r:ℝ) := Z/r+(ff Z R r^2-(fd Z R r+2*ff Z R r/r))/2
lemma out (Z:ℝ) {R r:ℝ} (h:R≤r) (p:0<R) : ff Z R r=0 ∧ U Z R r=Z/r := by
 have : 1-(r/R)^3≤0 := sub_nonpos.2 (one_le_pow₀ ((one_le_div p).2 h))
 simp [U,ff,fd,max_eq_right this]
lemma far (Z R r l:ℝ) (h:l≤r) (p:0≤Z ∧ 0<R ∧ R≤l) : U Z R r≤Z/l := by
 obtain ⟨a,b,c⟩:=p
 --> a : 0 ≤ Z;  b : 0 < R;  c : R ≤ l
 rw [(out Z (c.trans h) b).2];gcongr;/-> ⊢ 0 < l -/ linarith
lemma cell (Z R:ℝ) {r l h:ℝ} (a:l<r) (b:r≤h) (p:0≤Z ∧ 0≤l ∧ h≤R) :
 U Z R r≤Z*h^2/R^3*(5-4*(l/R)^3)+Z^2*(1-(l/R)^3)^4/2 := by
 obtain ⟨c,d,e⟩:=p
 --> c : 0 ≤ Z;  d : 0 ≤ l;  e : h ≤ R
 have r0:0<r := by linarith
 have R0:0<R := by linarith
 have v:0≤1-(r/R)^3 := sub_nonneg.2 (pow_le_one₀ (by positivity) ((div_le_one R0).2 (b.trans e)))
 have w:0≤5-4*(r/R)^3 := by linarith
 calc _ = Z*r^2/R^3*(5-4*(r/R)^3)+Z^2*(1-(r/R)^3)^4/2 := by
        simp only [U,ff,fd,max_eq_left v];field_simp;/-> ⊢ Z * (R ^ 12 * 2 + (R ^ 3 - r ^ 3) * (Z * r * (R ^ 3 - r ^ 3) ^ 3 - R ^ 6 * (-(r ^ 3 * 6) + (R ^ 3 - r ^ 3) * 2))) = Z * r * (r ^ 2 * R ^ 6 * 2 * (R ^ 3 * 5 - r ^ 3 * 4) + Z * (R ^ 3 - r ^ 3) ^ 4) -/ ring
      _ ≤ _ := by gcongr
def gg (r:ℝ) := max (0.299-0.299^2*r) (-0.299)
def ZZ:Fin 4→ℝ := ![4, 3, 1, 1]
def RR:Fin 4→ℝ := ![1.8, 2.6, 0.67, 0.71]
def zz:Fin 4→ℝ := ![-1.976, 3.916, -4.449, 0.604]
def P (a:Fin 4):Space := !₂[0,0,zz a]
lemma zp (a):0≤ZZ a := by fin_cases a <;> norm_num [ZZ]
lemma nz (a b:ℝ):‖(!₂[0,0,a]:Space)-!₂[0,0,b]‖=|a-b| := by
 simp [EuclideanSpace.norm_eq,Fin.sum_univ_three,Real.sqrt_sq_eq_abs]
set_option maxHeartbeats 4000000 in
lemma at0 (r0 r1 r2 r3:ℝ) (l:0<r0) (u:r0≤1.8) (d1:5.892≤r0+r1)(d2:2.473≤r0+r2)(d3:2.58≤r0+r3):U 4 1.8 r0+U 3 2.6 r1+U 1 0.67 r2+U 1 0.71 r3+0.625807*(r0+0)≤10.084 := by
 rcases le_or_gt r0 0.345 with h|l
 · have := cell 4 1.8 l h (by norm_num)
   have f1 := far 3 2.6 r1 5.547 (by linarith only [h,d1]) (by norm_num)
   have f2 := far 1 0.67 r2 2.128 (by linarith only [h,d2]) (by norm_num)
   have f3 := far 1 0.71 r3 2.235 (by linarith only [h,d3]) (by norm_num)
   linarith only [this,h,f1,f2,f3]
 rcases le_or_gt r0 0.406 with h|l
 · have := cell 4 1.8 l h (by norm_num)
   have f1 := far 3 2.6 r1 5.486 (by linarith only [h,d1]) (by norm_num)
   have f2 := far 1 0.67 r2 2.067 (by linarith only [h,d2]) (by norm_num)
   have f3 := far 1 0.71 r3 2.174 (by linarith only [h,d3]) (by norm_num)
   linarith only [this,h,f1,f2,f3]
 rcases le_or_gt r0 0.44 with h|l
 · have := cell 4 1.8 l h (by norm_num)
   have f1 := far 3 2.6 r1 5.452 (by linarith only [h,d1]) (by norm_num)
   have f2 := far 1 0.67 r2 2.033 (by linarith only [h,d2]) (by norm_num)
   have f3 := far 1 0.71 r3 2.140 (by linarith only [h,d3]) (by norm_num)
   linarith only [this,h,f1,f2,f3]
 rcases le_or_gt r0 0.463 with h|l
 · have := cell 4 1.8 l h (by norm_num)
   have f1 := far 3 2.6 r1 5.429 (by linarith only [h,d1]) (by norm_num)
   … (296 more lines like those above)
   linarith only [this,h,f1,f2,f3]
 linarith only [l,u]
set_option maxHeartbeats 4000000 in
lemma at1 (r0 r1 r2 r3:ℝ) (l:0<r1) (u:r1≤2.6) (d0:5.892≤r1+r0)(d2:8.365≤r1+r2)(d3:3.312≤r1+r3):U 4 1.8 r0+U 3 2.6 r1+U 1 0.67 r2+U 1 0.71 r3+0.625807*(r1+5.892)≤10.084 := …  -- left out, as it's much like another proof
set_option maxHeartbeats 4000000 in
lemma at2 (r0 r1 r2 r3:ℝ) (l:0<r2) (u:r2≤0.67) (d0:2.473≤r2+r0)(d1:8.365≤r2+r1)(d3:5.053≤r2+r3):U 4 1.8 r0+U 3 2.6 r1+U 1 0.67 r2+U 1 0.71 r3+0.625807*(r2+2.473)≤10.084 := …  -- left out, as it's much like another proof
set_option maxHeartbeats 4000000 in
lemma at3 (r0 r1 r2 r3:ℝ) (l:0<r3) (u:r3≤0.71) (d0:2.58≤r3+r0)(d1:3.312≤r3+r1)(d2:5.053≤r3+r2):U 4 1.8 r0+U 3 2.6 r1+U 1 0.67 r2+U 1 0.71 r3+0.625807*(r3+2.58)≤10.084 := …  -- left out, as it's much like another proof
set_option maxHeartbeats 2000000 in
lemma pt (r:Fin 4→ℝ) (q:ℝ) (p:∀a,0<r a) (d:∀a b,|zz a-zz b|≤r a+r b) (e:∀a,q≤r a+|zz a-zz 0|) : ∑a,U (ZZ a) (RR a) (r a)≤7.991+7*gg q := by
 have g1:_≤gg q := le_max_left _ _
 --> g1 : 0.299 - 0.299 ^ 2 * q ≤ gg q
 have g2:_≤gg q := le_max_right _ _
 --> g2 : -0.299 ≤ gg q
 rw [Fin.sum_univ_four]
 --> ⊢ U (ZZ 0) (RR 0) (r 0) + U (ZZ 1) (RR 1) (r 1) + U (ZZ 2) (RR 2) (r 2) + U (ZZ 3) (RR 3) (r 3) ≤ 7.991 + 7 * gg q
 change U 4 1.8 (r 0)+U 3 2.6 (r 1)+U 1 0.67 (r 2)+U 1 0.71 (r 3)≤_
 --> ⊢ U 4 1.8 (r 0) + U 3 2.6 (r 1) + U 1 0.67 (r 2) + U 1 0.71 (r 3) ≤ 7.991 + 7 * gg q
 have z0:zz 0= -1.976 := rfl
 have z1:zz 1=3.916 := rfl
 have z2:zz 2= -4.449 := rfl
 have z3:zz 3=0.604 := rfl
 rcases le_or_gt (r 0) 1.8 with h|h0
 --> h : r 0 ≤ 1.8
 · have w := at0 (r 0) (r 1) (r 2) (r 3) (p _) h (by have:=d 0 1;norm_num [z0,z1,z2,z3] at this;linarith) (by have:=d 0 2;norm_num [z0,z1,z2,z3] at this;linarith) (by have:=d 0 3;norm_num [z0,z1,z2,z3] at this;/-> this : 129 / 50 ≤ r 0 + r 3  ⊢ 2.58 ≤ r 0 + r 3 -/ linarith)
   --> w : U 4 1.8 (r 0) + U 3 2.6 (r 1) + U 1 0.67 (r 2) + U 1 0.71 (r 3) + 0.625807 * (r 0 + 0) ≤ 10.084
   have:=e 0;norm_num [z0,z1,z2,z3] at this;/-> this : q ≤ r 0 -/ linarith
 --> h0 : 1.8 < r 0
 have:=far 4 1.8 _ _ h0.le (by norm_num)
 --> this : U 4 1.8 (r 0) ≤ 4 / 1.8
 rcases le_or_gt (r 1) 2.6 with h|h1
 --> h : r 1 ≤ 2.6
 · have w := at1 (r 0) (r 1) (r 2) (r 3) (p _) h (by have:=d 1 0;norm_num [z0,z1,z2,z3] at this;linarith) (by have:=d 1 2;norm_num [z0,z1,z2,z3] at this;linarith) (by have:=d 1 3;norm_num [z0,z1,z2,z3] at this;/-> this : 414 / 125 ≤ r 1 + r 3  ⊢ 3.312 ≤ r 1 + r 3 -/ linarith)
   --> w : U 4 1.8 (r 0) + U 3 2.6 (r 1) + U 1 0.67 (r 2) + U 1 0.71 (r 3) + 0.625807 * (r 1 + 5.892) ≤ 10.084
   have:=e 1;norm_num [z0,z1,z2,z3] at this;/-> this : q ≤ r 1 + 1473 / 250 -/ linarith
 --> h1 : 2.6 < r 1
 have:=far 3 2.6 _ _ h1.le (by norm_num)
 --> this : U 3 2.6 (r 1) ≤ 3 / 2.6
 rcases le_or_gt (r 2) 0.67 with h|h2
 --> h : r 2 ≤ 0.67
 · have w := at2 (r 0) (r 1) (r 2) (r 3) (p _) h (by have:=d 2 0;norm_num [z0,z1,z2,z3] at this;linarith) (by have:=d 2 1;norm_num [z0,z1,z2,z3] at this;linarith) (by have:=d 2 3;norm_num [z0,z1,z2,z3] at this;/-> this : 5053 / 1000 ≤ r 2 + r 3  ⊢ 5.053 ≤ r 2 + r 3 -/ linarith)
   --> w : U 4 1.8 (r 0) + U 3 2.6 (r 1) + U 1 0.67 (r 2) + U 1 0.71 (r 3) + 0.625807 * (r 2 + 2.473) ≤ 10.084
   have:=e 2;norm_num [z0,z1,z2,z3] at this;/-> this : q ≤ r 2 + 2473 / 1000 -/ linarith
 --> h2 : 0.67 < r 2
 have:=far 1 0.67 _ _ h2.le (by norm_num)
 --> this : U 1 0.67 (r 2) ≤ 1 / 0.67
 rcases le_or_gt (r 3) 0.71 with h|h3
 --> h : r 3 ≤ 0.71
 · have w := at3 (r 0) (r 1) (r 2) (r 3) (p _) h (by have:=d 3 0;norm_num [z0,z1,z2,z3] at this;linarith) (by have:=d 3 1;norm_num [z0,z1,z2,z3] at this;linarith) (by have:=d 3 2;norm_num [z0,z1,z2,z3] at this;/-> this : 5053 / 1000 ≤ r 3 + r 2  ⊢ 5.053 ≤ r 3 + r 2 -/ linarith)
   --> w : U 4 1.8 (r 0) + U 3 2.6 (r 1) + U 1 0.67 (r 2) + U 1 0.71 (r 3) + 0.625807 * (r 3 + 2.58) ≤ 10.084
   have:=e 3;norm_num [z0,z1,z2,z3] at this;/-> this : q ≤ r 3 + 129 / 50 -/ linarith
 --> h3 : 0.71 < r 3
 have:=far 1 0.71 _ _ h3.le (by norm_num)
 --> this : U 1 0.71 (r 3) ≤ 1 / 0.71
 rcases le_total 2.5 (r 2) with h|h
 --> h : 2.5 ≤ r 2
 · have:=far 1 0.67 _ _ h (by norm_num)
   --> this : U 1 0.67 (r 2) ≤ 1 / 2.5
   linarith
 --> h : r 2 ≤ 2.5
 have:=far 1 0.71 (r 3) 2.5 (by have:=d 2 3;norm_num [z0,z1,z2,z3] at this;linarith) (by norm_num)
 --> this : U 1 0.71 (r 3) ≤ 1 / 2.5
 linarith
abbrev X := Fin 8→Space
def ee (i:Fin 8) (k:Fin 3):X := Pi.single i (EuclideanSpace.single k 1)
def rho (e:ℝ) (a:Fin 4) (y:Space) := √(∑k,(y k-P a k)^2+e)
def FF (e:ℝ) (a:Fin 4) (k:Fin 3) (y:Space) := ff (ZZ a) (RR a) (rho e a y)/rho e a y*(y k-P a k)
def DD (e:ℝ) (a:Fin 4) (k:Fin 3) (y:Space) :=
 let r:=rho e a y
 ff (ZZ a) (RR a) r/r+(fd (ZZ a) (RR a) r-ff (ZZ a) (RR a) r/r)*((y k-P a k)^2/r^2)
lemma rzero (a y):rho 0 a y=‖y-P a‖ := by simp [rho,EuclideanSpace.norm_eq]
section
variable {e:ℝ} (he:0<e)
include he
lemma rp (a y):0<rho e a y := by unfold rho;positivity
lemma rg (a y):‖y-P a‖≤rho e a y := by rw [←rzero];unfold rho;/-> ⊢ √(∑ k, (y.ofLp k - (P a).ofLp k) ^ 2 + 0) ≤ √(∑ k, (y.ofLp k - (P a).ofLp k) ^ 2 + e) -/ gcongr
lemma rc (a) (i:Fin 8):ContDiff ℝ 1 fun x:X=>rho e a (x i) :=
 ContDiff.sqrt (by fun_prop) (fun x=>by positivity)
lemma dF (a k y):HasDerivAt (fun t:ℝ=>FF e a k (y+t•EuclideanSpace.single k 1)) (DD e a k y) 0 := by
 have p:=(rp he a y).ne'
 --> p : rho e a y ≠ 0
 have c (j):HasDerivAt (fun t:ℝ=>(y+t•EuclideanSpace.single k 1:Space) j-P a j) (if j=k then 1 else 0) 0 := by
  by_cases h:j=k
  --> h : j = k
  · simpa [h] using (hasDerivAt_id' (0:ℝ)).const_add (y k)
  --> h : ¬j = k
  · simpa [h] using hasDerivAt_const (0:ℝ) (y j-P a j)
 have r:HasDerivAt (fun t:ℝ=>rho e a (y+t•EuclideanSpace.single k 1)) ((y k-P a k)/rho e a y) 0 := by
  refine (((HasDerivAt.fun_sum (u:=Finset.univ) fun j _=>(c j).fun_pow 2).add_const e).sqrt (by positivity)).congr_deriv ?_
  --> ⊢ (∑ i, ↑2 * ((y + 0 • EuclideanSpace.single k 1).ofLp i - (P a).ofLp i) ^ (2 - 1) * if i = k then 1 else 0) / (2 * √(∑ i, ((y + 0 • EuclideanSpace.single k 1).ofLp i - (P a).ofLp i) ^ 2 + e)) = (y.ofLp k - (P a).ofLp k) / rho e a y
  simp [rho,mul_div_mul_left]
 refine ((((df (ZZ a) (RR a) _).comp 0 r).fun_div r (rp he _ _).ne').fun_mul (c k)).congr_deriv ?_
 simp [DD];field_simp;/-> ⊢ (y.ofLp k - (P a).ofLp k) ^ 2 * (fd (ZZ a) (RR a) (rho e a y) * rho e a y - ff (ZZ a) (RR a) (rho e a y)) + rho e a y ^ 2 * ff (ZZ a) (RR a) (rho e a y) = rho e a y ^ 2 * ff (ZZ a) (RR a) (rho e a y) + (y.ofLp k - (P a).ofLp k) ^ 2 * (fd (ZZ a) (RR a) (rho e a y) * rho e a y - ff (ZZ a) (RR a) (rho e a y)) -/ ring
lemma loc (y):∑a,ZZ a/rho e a y≤7.991+7*gg ‖y-P 0‖+∑k,((∑a,DD e a k y)-(∑a,FF e a k y)^2)/2 := by
 have n (a b):‖P a-P b‖=|zz a-zz b| := nz _ _
 have d (a b):|zz a-zz b|≤rho e a y+rho e b y := by
  linarith [n a b,rg he a y,rg he b y,norm_sub_le_norm_sub_add_norm_sub (P a) y (P b),norm_sub_rev y (P a)]
 have h:=pt (rho e · y) ‖y-P 0‖ (rp he · y) d (fun a=>by linarith [n a 0,rg he a y,norm_sub_le_norm_sub_add_norm_sub y (P a) (P 0)])
 --> h : ∑ a, U (ZZ a) (RR a) (rho e a y) ≤ 7.991 + 7 * gg ‖y - P 0‖
 have o (a b k) (h:b≠a):FF e a k y*FF e b k y=0 := by
  have p (a):0<RR a := by fin_cases a <;> norm_num [RR]
  have:RR a+RR b≤|zz a-zz b| := by
   revert h;/-> h : ∑ a, U (ZZ a) (RR a) (rho e a y) ≤ 7.991 + 7 * gg ‖y - P 0‖  ⊢ b ≠ a → RR a + RR b ≤ |zz a - zz b| -/ fin_cases a <;> fin_cases b <;> norm_num [RR,zz]
  rcases le_total (RR a) (rho e a y) with h|h
  --> h : RR a ≤ rho e a y
  · simp [FF,(out _ h (p a)).1]
  --> h : rho e a y ≤ RR a
  · have h:RR b≤rho e b y := by linarith [d a b]
    simp [FF,(out _ h (p b)).1]
 have q (k):(∑a,FF e a k y)^2=∑a,FF e a k y^2 := by
  simp only [sq,Finset.sum_mul_sum]
  --> ⊢ ∑ i, ∑ j, FF e i k y * FF e j k y = ∑ x, FF e x k y * FF e x k y
  exact Finset.sum_congr rfl fun a _=>Fintype.sum_eq_single a fun b=>o a b k
 have w (a):ZZ a/rho e a y≤U (ZZ a) (RR a) (rho e a y)+∑k,(DD e a k y-FF e a k y^2)/2 := by
  have p:=rp he a y
  --> p : 0 < rho e a y
  have z:=zp a
  --> z : 0 ≤ ZZ a
  have u:(∑k,(y k-P a k)^2)/rho e a y^2≤1 := by
   rw [div_le_one (by positivity),rho,Real.sq_sqrt (by positivity)];/-> ⊢ ∑ k, (y.ofLp k - (P a).ofLp k) ^ 2 ≤ ∑ k, (y.ofLp k - (P a).ofLp k) ^ 2 + e -/ linarith
  simp only [U,DD,FF,Fin.sum_univ_three] at u ⊢
  --> u : ((y.ofLp 0 - (P a).ofLp 0) ^ 2 + (y.ofLp 1 - (P a).ofLp 1) ^ 2 + (y.ofLp 2 - (P a).ofLp 2) ^ 2) / rho e a y ^ 2 ≤ 1
  --> ⊢ (long)
  generalize rho e a y=r at p u ⊢
  --> r : ℝ;  p : 0 < r
  --> u : ((y.ofLp 0 - (P a).ofLp 0) ^ 2 + (y.ofLp 1 - (P a).ofLp 1) ^ 2 + (y.ofLp 2 - (P a).ofLp 2) ^ 2) / r ^ 2 ≤ 1
  --> ⊢ (long)
  have v:0≤ff (ZZ a) (RR a) r^2+ff (ZZ a) (RR a) r/r-fd (ZZ a) (RR a) r := by
   have:0<RR a := (by fin_cases a <;> norm_num [RR])
   rw [fd,sub_neg_eq_add,ff];/-> ⊢ 0 ≤ (ZZ a * max (1 - (r / RR a) ^ 3) 0 ^ 2) ^ 2 + ZZ a * max (1 - (r / RR a) ^ 3) 0 ^ 2 / r + 6 * ZZ a * max (1 - (r / RR a) ^ 3) 0 * r ^ 2 / RR a ^ 3 -/ positivity
  linear_combination (mul_le_mul_of_nonneg_left u v)/2
 simp only [q]
 --> ⊢ ∑ a, ZZ a / rho e a y ≤ 7.991 + 7 * gg ‖y - P 0‖ + ∑ x, (∑ a, DD e a x y - ∑ a, FF e a x y ^ 2) / 2
 simp only [Fin.sum_univ_four,Fin.sum_univ_three] at h w ⊢
 --> h : U (ZZ 0) (RR 0) (rho e 0 y) + U (ZZ 1) (RR 1) (rho e 1 y) + U (ZZ 2) (RR 2) (rho e 2 y) + U (ZZ 3) (RR 3) (rho e 3 y) ≤ 7.991 + 7 * gg ‖y - P 0‖
 --> w : ∀ (a : Fin 4), ZZ a / rho e a y ≤ U (ZZ a) (RR a) (rho e a y) + ((DD e a 0 y - FF e a 0 y ^ 2) / 2 + (DD e a 1 y - FF e a 1 y ^ 2) / 2 + (DD e a 2 y - FF e a 2 y ^ 2) / 2)
 --> ⊢ (long)
 linarith [w 0,w 1,w 2,w 3]
end
def AA (e:ℝ) (x:X) := ∑i,∑a,ZZ a/rho e a (x i)
def GG (x:X) := ∑i,(7.991+7*gg ‖x i-P 0‖)
lemma cG:Continuous GG := by unfold GG gg;/-> ⊢ Continuous fun x => ∑ i, (7.991 + 7 * max (0.299 - 0.299 ^ 2 * ‖x i - P 0‖) (-0.299)) -/ fun_prop
lemma nul (L:X→ₗ[ℝ]Space) (h:Function.Surjective L) (p):∀ᵐ x:X,L x≠p :=
 (ae_comp_linearMap_mem_iff L volume volume h (measurableSet_singleton p).compl).2 (Measure.ae_ne volume p)
lemma rep (x y:Space) (h:x-y≠0):gg ‖x-P 0‖+gg ‖y-P 0‖≤1/‖x-y‖ := by
 have p:=norm_pos_iff.2 h
 --> p : 0 < ‖x - y‖
 have:2*0.299-0.299^2*‖x-y‖≤1/‖x-y‖ := by rw [le_div_iff₀ p];/-> ⊢ (2 * 0.299 - 0.299 ^ 2 * ‖x - y‖) * ‖x - y‖ ≤ 1 -/ nlinarith [sq_nonneg (0.299*‖x-y‖-1)]
 have:=one_div_pos.2 p
 --> this : 0 < 1 / ‖x - y‖
 simp only [gg,max_def]
 --> ⊢ ((if 0.299 - 0.299 ^ 2 * ‖x - P 0‖ ≤ -0.299 then -0.299 else 0.299 - 0.299 ^ 2 * ‖x - P 0‖) + if 0.299 - 0.299 ^ 2 * ‖y - P 0‖ ≤ -0.299 then -0.299 else 0.299 - 0.299 ^ 2 * ‖y - P 0‖) ≤ 1 / ‖x - y‖
 split_ifs <;> linarith [norm_nonneg (x-P 0),norm_nonneg (y-P 0),norm_sub_le_norm_sub_add_norm_sub x (P 0) y,norm_sub_rev y (P 0)]
abbrev NN := nuclearRepulsion nuclei
lemma nn:6.6668≤NN ∧ NN<6.667 := by norm_num [NN,nuclearRepulsion,nuclei,nz]
lemma pot:∀ᵐ x:X,GG x-AA 0 x+((-57.2612))≤ states.potential x := by
 have h (i j:Fin 8):∀ᵐ x:X,j < i→ x i-x j≠0 := by
  by_cases h:j < i
  --> h : j < i
  · exact (nul ((LinearMap.proj i:X→ₗ[ℝ]Space)-LinearMap.proj j) (fun y=>⟨Pi.single i y,by simp [h.ne]⟩) 0).mono fun x h _=>h
  --> h : ¬j < i
  · simp [h]
 filter_upwards [ae_all_iff.2 fun i=>ae_all_iff.2 (h i)] with x h
 --> x : X;  h : ∀ (i i_1 : Fin 8), i_1 < i → x i - x i_1 ≠ 0
 have a:=Finset.sum_le_sum (s:=.univ) fun i _=>Finset.sum_le_sum fun j m=>rep _ _ (h i j (Finset.mem_Iio.1 m))
 --> a : ∑ i, ∑ i_1 < i, (gg ‖x i - P 0‖ + gg ‖x i_1 - P 0‖) ≤ ∑ i, ∑ i_1 < i, 1 / ‖x i - x i_1‖
 have b (g:Fin 8→ℝ):∑i,∑j∈Finset.Iio i,(g i+g j)=∑i,(7.991+7*g i)-8*7.991 := by
  simp only [←Finset.filter_gt_eq_Iio,Finset.sum_filter,Fin.sum_univ_eight]
  simp;ring
 rw [b] at a
 --> a : ∑ i, (7.991 + 7 * gg ‖x i - P 0‖) - 8 * 7.991 ≤ ∑ i, ∑ i_1 < i, 1 / ‖x i - x i_1‖
 have c (y:Space):(nuclei.map fun n=>n.1/‖y-n.2‖).sum=∑a,ZZ a/rho 0 a y := by
  simp [nuclei,rzero,Fin.sum_univ_four,ZZ,P,zz,add_assoc]
 change _≤coulomb nuclei x+NN
 --> ⊢ GG x - AA 0 x + -57.2612 ≤ coulomb nuclei x + NN
 simp only [coulomb,c,Finset.sum_sub_distrib,GG,AA]
 --> ⊢ ∑ i, (7.991 + 7 * gg ‖x i - P 0‖) - ∑ i, ∑ a, ZZ a / rho 0 a (x i) + -57.2612 ≤ ∑ x_1, ∑ j < x_1, 1 / ‖x x_1 - x j‖ - ∑ i, ∑ a, ZZ a / rho 0 a (x i) + NN
 linarith [nn.1]
def EE (x:X) := ∑i,∑j∈Finset.Iio i,1/‖x i-x j‖
lemma V (x):states.potential x=EE x-AA 0 x+NN := by
 have c (y:Space):(nuclei.map fun n=>n.1/‖y-n.2‖).sum=∑a,ZZ a/rho 0 a y := by
  simp [nuclei,rzero,Fin.sum_univ_four,ZZ,P,zz,add_assoc]
 change coulomb nuclei x+NN=_
 --> ⊢ coulomb nuclei x + NN = EE x - AA 0 x + NN
 simp only [coulomb,c,Finset.sum_sub_distrib,EE,AA]
lemma ke (ψ):kinetic states.mass ψ=fun x=>∑i,∑k,fderiv ℝ ψ x (ee i k)^2/2 := by
 ext x;/-> x : Fin 8 → Space  ⊢ kinetic states.mass ψ x = ∑ i, ∑ k, (fderiv ℝ ψ x) (ee i k) ^ 2 / 2 -/ simp [kinetic,states,molecule,Particles.restrict,ee]
section
variable {ψ:X→ℝ} (H:states.IsState ψ)
include H
lemma ii {g:X→ℝ} (c:Continuous g) (z:∀x,ψ x=0→ fderiv ℝ ψ x=0→ g x=0):Integrable g := …  -- left out, as it's much like another proof
lemma iw {g:X→ℝ} (c:Continuous g):Integrable fun x=>g x*ψ x^2 :=
 ii H (c.mul (H.1.continuous.pow 2)) (by intro x a b;/-> x : X;  a : ψ x = 0;  b : fderiv ℝ ψ x = 0  ⊢ g x * ψ x ^ 2 = 0 -/ simp [a])
lemma cd:Continuous (fderiv ℝ ψ) := H.1.continuous_fderiv (by simp)
lemma ik (v):Integrable fun x=>fderiv ℝ ψ x v^2/2 :=
 ii H (by have:=cd H;fun_prop) (by intro x a b;/-> x : X;  a : ψ x = 0;  b : fderiv ℝ ψ x = 0  ⊢ (fderiv ℝ ψ x) v ^ 2 / 2 = 0 -/ simp [b])
lemma iK:Integrable (kinetic states.mass ψ) := by
 rw [ke];exact integrable_finset_sum _ fun i _=>integrable_finset_sum _ fun k _=>ik H _
lemma ibp (F D:X→ℝ) (v) (c:ContDiff ℝ 1 F) (d:∀x,HasLineDerivAt ℝ F (D x) x v):
 Integrable (fun x=>(D x-F x^2)/2*ψ x^2) ∧ ∫x,(D x-F x^2)/2*ψ x^2≤∫x,fderiv ℝ ψ x v^2/2 := by
 have f:=c.differentiable (by simp)
 --> f : Differentiable ℝ F
 have p:=H.1.differentiable (by simp)
 --> p : Differentiable ℝ ψ
 obtain rfl:D=fun x=>fderiv ℝ F x v := funext fun x=>(d x).unique ((f x).hasFDerivAt.hasLineDerivAt v)
 --> ⊢ Integrable (fun x => ((fun x => (fderiv ℝ F x) v) x - F x ^ 2) / 2 * ψ x ^ 2) volume ∧ ∫ (x : X), ((fun x => (fderiv ℝ F x) v) x - F x ^ 2) / 2 * ψ x ^ 2 ≤ ∫ (x : X), (fderiv ℝ ψ x) v ^ 2 / 2
 have c1:=c.continuous_fderiv (by simp)
 --> c1 : Continuous (fderiv ℝ F)
 have c2:=cd H
 --> c2 : Continuous (fderiv ℝ ψ)
 have c3:=p.continuous
 --> c3 : Continuous ψ
 have c4:=f.continuous
 --> c4 : Continuous F
 have q (x):fderiv ℝ (fun x=>ψ x^2) x v=2*ψ x*fderiv ℝ ψ x v := by
  rw [((p x).hasFDerivAt.pow 2).fderiv];/-> ⊢ ((2 • ψ x ^ (2 - 1)) • fderiv ℝ ψ x) v = 2 * ψ x * (fderiv ℝ ψ x) v -/ simp
 have a:=iw H (g:=fun x=>fderiv ℝ F x v) (by fun_prop)
 --> a : Integrable (fun x => (fderiv ℝ F x) v * ψ x ^ 2) volume
 have b:Integrable fun x=>F x*fderiv ℝ (fun x=>ψ x^2) x v := by
  simp only [q];/-> ⊢ Integrable (fun x => F x * (2 * ψ x * (fderiv ℝ ψ x) v)) volume -/ exact ii H (by fun_prop) (by intro x a b;/-> x : X;  a : ψ x = 0;  b : fderiv ℝ ψ x = 0  ⊢ F x * (2 * ψ x * (fderiv ℝ ψ x) v) = 0 -/ simp [a])
 have e:=integral_mul_fderiv_eq_neg_fderiv_mul_of_integrable a b (iw H c4) (by intros;fun_prop) (by intros;/-> a✝ : x✝ ∈ tsupport F  ⊢ DifferentiableAt ℝ (fun x => ψ x ^ 2) x✝ -/ fun_prop)
 --> e : ∫ (x : X), F x * (fderiv ℝ (fun x => ψ x ^ 2) x) v = -∫ (x : X), (fderiv ℝ F x) v * ψ x ^ 2
 have j:=iw H (g:=fun x=>(fderiv ℝ F x v-F x^2)/2) (by fun_prop)
 --> j : Integrable (fun x => ((fderiv ℝ F x) v - F x ^ 2) / 2 * ψ x ^ 2) volume
 refine ⟨j,?_⟩
 --> ⊢ ∫ (x : X), ((fun x => (fderiv ℝ F x) v) x - F x ^ 2) / 2 * ψ x ^ 2 ≤ ∫ (x : X), (fderiv ℝ ψ x) v ^ 2 / 2
 have:=integral_mono (j.sub (ik H v)) ((a.add b).div_const 2) (fun x=>by
  --> x : X
  --> ⊢ ((fun x => ((fderiv ℝ F x) v - F x ^ 2) / 2 * ψ x ^ 2) - fun x => (fderiv ℝ ψ x) v ^ 2 / 2) x ≤ ((fun x => (fderiv ℝ F x) v * ψ x ^ 2) + fun x => F x * (fderiv ℝ (fun x => ψ x ^ 2) x) v) x / 2
  simp only [Pi.sub_apply,Pi.add_apply,q];/-> ⊢ … - (fderiv ℝ ψ x) v ^ 2 / 2 ≤ ((fderiv ℝ F x) v * ψ x ^ 2 + F x * (2 * ψ x * (fderiv ℝ ψ x) v)) / 2 -/ nlinarith [sq_nonneg (F x*ψ x+fderiv ℝ ψ x v)])
 --> this : ∫ (x : X), ((fun x => ((fderiv ℝ F x) v - F x ^ 2) / 2 * ψ x ^ 2) - fun x => (fderiv ℝ ψ x) v ^ 2 / 2) x ≤ ∫ (x : X), ((fun x => (fderiv ℝ F x) v * ψ x ^ 2) + fun x => F x * (fderiv ℝ (fun x => ψ x ^ 2) x) v) x / 2
 rw [integral_sub' j (ik H v),integral_div 2 (_+_),integral_add' a b] at this
 --> this : (∫ (a : X), ((fderiv ℝ F a) v - F a ^ 2) / 2 * ψ a ^ 2) - ∫ (a : X), (fderiv ℝ ψ a) v ^ 2 / 2 ≤ ((∫ (a : X), (fderiv ℝ F a) v * ψ a ^ 2) + ∫ (a : X), F a * (fderiv ℝ (fun x => ψ x ^ 2) a) v) / 2
 linarith
lemma reg {e:ℝ} (he:0<e):Integrable (fun x=>AA e x*ψ x^2) ∧ ∫x,AA e x*ψ x^2≤(∫x,GG x*ψ x^2)+∫x,kinetic states.mass ψ x := by
 have a:=iw H (g:=AA e) (continuous_finset_sum _ fun i _=>continuous_finset_sum _ fun a _=>continuous_const.div (rc he a i).continuous fun x=>(rp he _ _).ne')
 --> a : Integrable (fun x => AA e x * ψ x ^ 2) volume
 have b (i:Fin 8) (k):=ibp H (fun x=>∑a,FF e a k (x i)) (fun x=>∑a,DD e a k (x i)) (ee i k)
  (ContDiff.sum fun a _=>(((cf _ _).comp (rc he a i)).div (rc he a i) fun x=>(rp he _ _).ne').mul (by fun_prop))
  (fun x=>HasDerivAt.fun_sum fun a _=>by simpa [ee] using dF he a k (x i))
 --> b : ∀ (i : Fin 8) (k : Fin 3), Integrable (fun x => (∑ a, DD e a k (x i) - (∑ a, FF e a k (x i)) ^ 2) / 2 * ψ x ^ 2) volume ∧ ∫ (x : X), (∑ a, DD e a k (x i) - (∑ a, FF e a k (x i)) ^ 2) / 2 * ψ x ^ 2 ≤ ∫ (x : X), (fderiv ℝ ψ x) (ee i k) ^ 2 / 2
 have c (i):=integrable_finset_sum .univ fun k _=>(b i k).1
 --> c : ∀ (i : Fin 8), Integrable (fun a => ∑ i_1, (∑ a_1, DD e a_1 i_1 (a i) - (∑ a_1, FF e a_1 i_1 (a i)) ^ 2) / 2 * ψ a ^ 2) volume
 have d:=integrable_finset_sum .univ fun i _=>c i
 --> d : Integrable (fun a => ∑ i, ∑ i_1, (∑ a_1, DD e a_1 i_1 (a i) - (∑ a_1, FF e a_1 i_1 (a i)) ^ 2) / 2 * ψ a ^ 2) volume
 refine ⟨a,(integral_mono a ((iw H cG).add d) fun x=>?_).trans ?_⟩
 --> x : X
 --> ⊢ AA e x * ψ x ^ 2 ≤ ((fun x => GG x * ψ x ^ 2) + fun a => ∑ i, ∑ i_1, (∑ a_1, DD e a_1 i_1 (a i) - (∑ a_1, FF e a_1 i_1 (a i)) ^ 2) / 2 * ψ a ^ 2) x
 · simp only [Pi.add_apply,←Finset.sum_mul,←add_mul,GG,AA]
   --> ⊢ (∑ i, ∑ a, ZZ a / rho e a (x i)) * ψ x ^ 2 ≤ (∑ i, (7.991 + 7 * gg ‖x i - P 0‖) + ∑ i, ∑ i_1, (∑ a, DD e a i_1 (x i) - (∑ a, FF e a i_1 (x i)) ^ 2) / 2) * ψ x ^ 2
   rw [←Finset.sum_add_distrib]
   --> ⊢ … ≤ (∑ x_1, (7.991 + 7 * gg ‖x x_1 - P 0‖ + ∑ i, (∑ a, DD e a i (x x_1) - (∑ a, FF e a i (x x_1)) ^ 2) / 2)) * ψ x ^ 2
   exact mul_le_mul_of_nonneg_right (Finset.sum_le_sum fun i _=>loc he _) (sq_nonneg _)
 --> ⊢ ∫ (x : X), ((fun x => GG x * ψ x ^ 2) + fun a => ∑ i, ∑ i_1, (∑ a_1, DD e a_1 i_1 (a i) - (∑ a_1, FF e a_1 i_1 (a i)) ^ 2) / 2 * ψ a ^ 2) x ≤ …
 rw [integral_add' (iw H cG) d,ke,add_le_add_iff_left,integral_finset_sum _ fun i _=>c i,integral_finset_sum _ fun i _=>integrable_finset_sum _ fun k _=>ik H _]
 --> ⊢ ∑ i, ∫ (a : X), … ≤ ∑ i, ∫ (a : X), ∑ i_1, (fderiv ℝ ψ a) (ee i i_1) ^ 2 / 2
 refine Finset.sum_le_sum fun i _=>?_
 --> i : Fin 8;  x✝ : i ∈ Finset.univ
 --> ⊢ ∫ (a : X), ∑ i_1, (∑ a_1, DD e a_1 i_1 (a i) - (∑ a_1, FF e a_1 i_1 (a i)) ^ 2) / 2 * ψ a ^ 2 ≤ ∫ (a : X), ∑ i_1, (fderiv ℝ ψ a) (ee i i_1) ^ 2 / 2
 rw [integral_finset_sum _ fun k _=>(b i k).1,integral_finset_sum _ fun k _=>ik H _]
 --> ⊢ ∑ i_1, ∫ (a : X), … ≤ ∑ i_1, ∫ (a : X), (fderiv ℝ ψ a) (ee i i_1) ^ 2 / 2
 exact Finset.sum_le_sum fun k _=>(b i k).2
lemma att:Integrable (fun x=>AA 0 x*ψ x^2) ∧ ∫x,AA 0 x*ψ x^2≤(∫x,GG x*ψ x^2)+∫x,kinetic states.mass ψ x := by
 have r (n:ℕ):=reg H (e:=1/(n+1)) (by positivity)
 --> r : ∀ (n : ℕ), Integrable (fun x => AA (1 / (↑n + 1)) x * ψ x ^ 2) volume ∧ ∫ (x : X), AA (1 / (↑n + 1)) x * ψ x ^ 2 ≤ (∫ (x : X), GG x * ψ x ^ 2) + ∫ (x : Fin 8 → Space), kinetic states.mass ψ x
 have p (e x):0≤AA e x*ψ x^2 := mul_nonneg (Finset.sum_nonneg fun i _=>Finset.sum_nonneg fun a _=>div_nonneg (zp a) (Real.sqrt_nonneg _)) (sq_nonneg _)
 have t:∀ᵐ x:X,Tendsto (fun n:ℕ=>AA (1/(n+1)) x*ψ x^2) atTop (𝓝 (AA 0 x*ψ x^2)) := by
  filter_upwards [ae_all_iff.2 fun i:Fin 8=>ae_all_iff.2 fun a=>nul (LinearMap.proj i) (fun y=>⟨fun _=>y,rfl⟩) (P a)] with x h
  --> x : X;  h : ∀ (i : Fin 8) (i_1 : Fin 4), (LinearMap.proj i) x ≠ P i_1
  refine (tendsto_finset_sum _ fun i _=>tendsto_finset_sum _ fun a _=>tendsto_const_nhds.div ?_ ?_).mul_const _
  --> i : Fin 8;  x✝¹ : i ∈ Finset.univ;  a : Fin 4;  x✝ : a ∈ Finset.univ
  --> ⊢ Tendsto (fun n => rho (1 / (↑n + 1)) a (x i)) atTop (𝓝 (rho 0 a (x i)))
  · exact (tendsto_one_div_add_atTop_nhds_zero_nat.const_add _).sqrt
  --> i : Fin 8;  x✝¹ : i ∈ Finset.univ;  a : Fin 4;  x✝ : a ∈ Finset.univ  ⊢ rho 0 a (x i) ≠ 0
  · rw [rzero];/-> ⊢ ‖x i - P a‖ ≠ 0 -/ exact norm_ne_zero_iff.2 (sub_ne_zero.2 (h i a))
 have f:∫⁻x,ENNReal.ofReal (AA 0 x*ψ x^2)≤ENNReal.ofReal ((∫x,GG x*ψ x^2)+∫x,kinetic states.mass ψ x) := by
  rw [←lintegral_congr_ae (t.mono fun x h=>(ENNReal.tendsto_ofReal h).liminf_eq)]
  --> ⊢ ∫⁻ (a : X), liminf (fun a_1 => ENNReal.ofReal (AA (1 / (↑a_1 + 1)) a * ψ a ^ 2)) atTop ≤ …
  refine (lintegral_liminf_le' fun n=>(r n).1.aemeasurable.ennreal_ofReal).trans (liminf_le_of_frequently_le' (.of_forall fun n=>?_))
  --> n : ℕ  ⊢ ∫⁻ (a : X), ENNReal.ofReal (AA (1 / (↑n + 1)) a * ψ a ^ 2) ≤ …
  rw [←ofReal_integral_eq_lintegral_ofReal (r n).1 (.of_forall (p _))]
  --> ⊢ ENNReal.ofReal (∫ (x : X), AA (1 / (↑n + 1)) x * ψ x ^ 2) ≤ …
  exact ENNReal.ofReal_le_ofReal (r n).2
 have a:Integrable fun x=>AA 0 x*ψ x^2 := ⟨aestronglyMeasurable_of_tendsto_ae _ (fun n=>(r n).1.1) t,(hasFiniteIntegral_iff_ofReal (.of_forall (p 0))).2 (f.trans_lt ENNReal.ofReal_lt_top)⟩
 rw [←ofReal_integral_eq_lintegral_ofReal a (.of_forall (p _)),ENNReal.ofReal_le_ofReal_iff ((integral_nonneg (p _)).trans (r 0).2)] at f
 --> f : ∫ (x : X), AA 0 x * ψ x ^ 2 ≤ (∫ (x : X), GG x * ψ x ^ 2) + ∫ (x : Fin 8 → Space), kinetic states.mass ψ x
 exact ⟨a,f⟩
lemma low:(-57.2612)≤ states.energy ψ := by
 unfold Particles.energy
 --> ⊢ -57.2612 ≤ ∫ (x : Fin 8 → Space), kinetic states.mass ψ x + states.potential x * ψ x ^ 2
 by_cases J:Integrable fun x=>kinetic states.mass ψ x+states.potential x*ψ x^2
 swap
 --> J : ¬Integrable (fun x => kinetic states.mass ψ x + states.potential x * ψ x ^ 2) volume
 · rw [integral_undef J];/-> ⊢ -57.2612 ≤ 0 -/ norm_num
 --> J : Integrable (fun x => kinetic states.mass ψ x + states.potential x * ψ x ^ 2) volume
 obtain ⟨a,f⟩:=att H
 --> a : Integrable (fun x => AA 0 x * ψ x ^ 2) volume
 --> f : ∫ (x : X), AA 0 x * ψ x ^ 2 ≤ (∫ (x : X), GG x * ψ x ^ 2) + ∫ (x : Fin 8 → Space), kinetic states.mass ψ x
 have b:=(iw H cG).add (iK H)
 --> b : Integrable ((fun x => GG x * ψ x ^ 2) + kinetic states.mass ψ) volume
 have c:=iw H (g:=fun _=> (-57.2612)) continuous_const
 --> c : Integrable (fun x => -57.2612 * ψ x ^ 2) volume
 have:=integral_mono_ae (b.add c) (J.add a) (pot.mono fun x h=>by
  --> x : X;  h : GG x - AA 0 x + -57.2612 ≤ states.potential x
  --> ⊢ ((fun x => GG x * ψ x ^ 2) + kinetic states.mass ψ + fun x => -57.2612 * ψ x ^ 2) x ≤ ((fun x => …) + fun x => AA 0 x * ψ x ^ 2) x
  simp only [Pi.add_apply];/-> ⊢ GG x * ψ x ^ 2 + kinetic states.mass ψ x + -57.2612 * ψ x ^ 2 ≤ … + AA 0 x * ψ x ^ 2 -/ linear_combination mul_le_mul_of_nonneg_right h (sq_nonneg (ψ x)))
 --> this : ∫ (x : X), ((fun x => GG x * ψ x ^ 2) + kinetic states.mass ψ + fun x => -57.2612 * ψ x ^ 2) x ≤ ∫ (x : X), ((fun x => kinetic states.mass ψ x + states.potential x * ψ x ^ 2) + fun x => AA 0 x * ψ x ^ 2) x
 rw [integral_add' b c,integral_add' J a,integral_add' (iw H cG) (iK H),integral_const_mul,H.2.2.2] at this
 --> this : ((∫ (a : X), GG a * ψ a ^ 2) + ∫ (a : X), kinetic states.mass ψ a) + -57.2612 * 1 ≤ (∫ (a : Fin 8 → Space), kinetic states.mass ψ a + states.potential a * ψ a ^ 2) + ∫ (a : Fin 8 → Space), AA 0 a * ψ a ^ 2
 linarith
lemma upp:∃φ,states.IsState φ ∧ states.energy φ<6.667 := by
 by_cases J:Integrable fun x=>kinetic states.mass ψ x+states.potential x*ψ x^2
 swap
 --> J : ¬Integrable (fun x => kinetic states.mass ψ x + states.potential x * ψ x ^ 2) volume
 · exact ⟨ψ,H,by rw [Particles.energy,integral_undef J];/-> ⊢ 0 < 6.667 -/ norm_num⟩
 --> J : Integrable (fun x => kinetic states.mass ψ x + states.potential x * ψ x ^ 2) volume
 have n:=iw H (g:=fun _=>NN) continuous_const
 --> n : Integrable (fun x => NN * ψ x ^ 2) volume
 have c:Integrable fun x=>EE x*ψ x^2 := (((J.add (att H).1).sub (iK H)).sub n).congr (.of_forall fun x=>by simp only [Pi.sub_apply,Pi.add_apply,V];/-> x : Fin 8 → Space  ⊢ kinetic states.mass ψ x + (EE x - AA 0 x + NN) * ψ x ^ 2 + AA 0 x * ψ x ^ 2 - kinetic states.mass ψ x - NN * ψ x ^ 2 = EE x * ψ x ^ 2 -/ ring)
 have ev:∀ᶠ t:ℝ in 𝓝 0,t^2*(∫x,kinetic states.mass ψ x)+t*(∫x,EE x*ψ x^2)+NN<6.667 :=
  ContinuousAt.eventually_lt (by fun_prop) continuousAt_const (by simpa using nn.2)
 obtain ⟨t,p,h⟩:=ev.exists_gt
 --> t : ℝ;  p : 0 < t
 --> h : ((t ^ 2 * ∫ (x : Fin 8 → Space), kinetic states.mass ψ x) + t * ∫ (x : X), EE x * ψ x ^ 2) + NN < 6.667
 have S (g:X→ℝ):∫x,t^24*g (t•x)=∫x,g x := by
  have:Module.finrank ℝ X=24 := by simp [X,Module.finrank_pi_fintype]
  rw [integral_const_mul,Measure.integral_comp_smul_of_nonneg volume g t (hR:=p.le),this,smul_eq_mul];/-> ⊢ t ^ 24 * ((t ^ 24)⁻¹ * ∫ (x : X), g x) = ∫ (x : X), g x -/ field_simp
 obtain ⟨A,B,C⟩:=H.2.2.1
 --> A : (molecule 8 5 nuclei).Allowed ψ;  B : PureSpin 5 ψ;  C : HasAxialMomentum 2 ψ
 refine ⟨fun x=>t^12*ψ (t•x),⟨by have:=H.1;fun_prop,(H.2.1.comp_smul p.ne').mul_left,⟨?_,?_,?_⟩,?_⟩,?_⟩
 --> ⊢ (molecule 8 5 nuclei).Allowed fun x => t ^ 12 * ψ (t • x)
 · intro i j a b x
   --> i j : Fin 8;  a : i ≠ j;  b : ↑i < 5 ↔ ↑j < 5;  x : Fin 8 → Space
   --> ⊢ (fun x => t ^ 12 * ψ (t • x)) (x ∘ ⇑(Equiv.swap i j)) = -(fun x => t ^ 12 * ψ (t • x)) x
   exact (congrArg (t^12*·) (A i j a b (t•x))).trans (mul_neg _ _)
 --> ⊢ PureSpin 5 fun x => t ^ 12 * ψ (t • x)
 · intro j a x
   --> j : Fin 8;  a : 5 ≤ ↑j;  x : Fin 8 → Space
   --> ⊢ (fun x => t ^ 12 * ψ (t • x)) x = ∑ i with ↑i < 5, (fun x => t ^ 12 * ψ (t • x)) (x ∘ ⇑(Equiv.swap i j))
   exact (congrArg (t^12*·) (B j a (t•x))).trans (Finset.mul_sum _ _ _)
 --> ⊢ HasAxialMomentum 2 fun x => t ^ 12 * ψ (t • x)
 · intro θ x
   --> θ : ℝ;  x : Fin 8 → Space
   --> ⊢ (fun x => t ^ 12 * ψ (t • x)) (rotateAboutZ θ ∘ x) + (fun x => t ^ 12 * ψ (t • x)) (rotateAboutZ (-θ) ∘ x) = 2 * Real.cos (↑2 * θ) * (fun x => t ^ 12 * ψ (t • x)) x
   have r (θ):t•(rotateAboutZ θ∘x)=rotateAboutZ θ∘(t•x) := by
    ext i k;/-> i : Fin 8;  k : Fin 3  ⊢ ((t • rotateAboutZ θ ∘ x) i).ofLp k = ((rotateAboutZ θ ∘ (t • x)) i).ofLp k -/ fin_cases k <;> simp [rotateAboutZ] <;> ring
   simp only [r];/-> ⊢ t ^ 12 * ψ (rotateAboutZ θ ∘ (t • x)) + t ^ 12 * ψ (rotateAboutZ (-θ) ∘ (t • x)) = 2 * Real.cos (↑2 * θ) * (t ^ 12 * ψ (t • x)) -/ linear_combination t^12*C θ (t•x)
 --> ⊢ ∫ (x : Fin 8 → Space), (fun x => t ^ 12 * ψ (t • x)) x ^ 2 = 1
 · rw [←H.2.2.2,←S fun x=>ψ x^2];congr 1;ext x;/-> x : Fin 8 → Space  ⊢ (fun x => t ^ 12 * ψ (t • x)) x ^ 2 = t ^ 24 * ψ (t • x) ^ 2 -/ ring
 --> ⊢ (states.energy fun x => t ^ 12 * ψ (t • x)) < 6.667
 have d (x v):fderiv ℝ (fun x=>t^12*ψ (t•x)) x v=t^13*fderiv ℝ ψ (t•x) v := by
  have:HasFDerivAt (fun x=>t^12*ψ (t•x)) _ x := ((H.1.differentiable (by simp) (t•x)).hasFDerivAt.comp x ((hasFDerivAt_id (𝕜:=ℝ) x).const_smul t)).const_mul (t^12)
  --> this : HasFDerivAt (fun x => t ^ 12 * ψ (t • x)) (t ^ 12 • fderiv ℝ ψ (t • x) ∘SL (t • ContinuousLinearMap.id ℝ X)) x
  rw [this.fderiv];simp;/-> ⊢ t ^ 12 * (t * (fderiv ℝ ψ (t • x)) v) = t ^ 13 * (fderiv ℝ ψ (t • x)) v -/ ring
 have k (x):kinetic states.mass (fun x=>t^12*ψ (t•x)) x=t^26*kinetic states.mass ψ (t•x) := by
  simp only [ke,d,Finset.mul_sum]
  --> ⊢ ∑ x_1, ∑ x_2, (t ^ 13 * (fderiv ℝ ψ (t • x)) (ee x_1 x_2)) ^ 2 / 2 = ∑ x_1, ∑ i, t ^ 26 * ((fderiv ℝ ψ (t • x)) (ee x_1 i) ^ 2 / 2)
  exact Finset.sum_congr rfl fun _ _=>Finset.sum_congr rfl fun _ _=>by ring
 have e (x):EE x=t*EE (t•x) := by
  simp only [EE,Finset.mul_sum,Pi.smul_apply,←smul_sub,norm_smul,Real.norm_of_nonneg p.le,←mul_div_assoc,mul_div_mul_left _ _ p.ne']
 have m (f g:X→ℝ) (a:Integrable g) (b:∫x,g x<6.667) (c:∀x,f x≤g x):∫x,f x<6.667 := by
  by_cases j:Integrable f
  --> j : Integrable f volume
  · exact (integral_mono j a c).trans_lt b
  --> j : ¬Integrable f volume
  · rw [integral_undef j];norm_num
 have a:=(iK H).const_mul (t^2)
 --> a : Integrable (fun x => t ^ 2 * kinetic states.mass ψ x) volume
 have b:=c.const_mul t
 --> b : Integrable (fun x => t * (EE x * ψ x ^ 2)) volume
 refine m _ _ ((((a.add b).add n).comp_smul p.ne').const_mul (t^24)) ?_ fun x=>?_
 --> ⊢ ∫ (x : X), t ^ 24 * (((fun x => t ^ 2 * kinetic states.mass ψ x) + fun x => t * (EE x * ψ x ^ 2)) + fun x => NN * ψ x ^ 2) (t • x) < 6.667
 · rw [S,integral_add' (a.add b) n,integral_add' a b]
   --> ⊢ ((∫ (a : Fin 8 → Space), t ^ 2 * kinetic states.mass ψ a) + ∫ (a : Fin 8 → Space), t * (EE a * ψ a ^ 2)) + ∫ (a : Fin 8 → Space), NN * ψ a ^ 2 < 6.667
   simpa only [integral_const_mul,H.2.2.2,mul_one] using h
 --> x : X
 --> ⊢ kinetic states.mass (fun x => t ^ 12 * ψ (t • x)) x + states.potential x * (fun x => t ^ 12 * ψ (t • x)) x ^ 2 ≤ t ^ 24 * (((fun x => t ^ 2 * kinetic states.mass ψ x) + fun x => t * (EE x * ψ x ^ 2)) + fun x => NN * ψ x ^ 2) (t • x)
 have z:0≤AA 0 x := Finset.sum_nonneg fun i _=>Finset.sum_nonneg fun a _=>div_nonneg (zp a) (Real.sqrt_nonneg _)
 simp only [k,V,Pi.add_apply,e x]
 --> ⊢ t ^ 26 * kinetic states.mass ψ (t • x) + (t * EE (t • x) - AA 0 x + NN) * (t ^ 12 * ψ (t • x)) ^ 2 ≤ t ^ 24 * (t ^ 2 * kinetic states.mass ψ (t • x) + t * (EE (t • x) * ψ (t • x) ^ 2) + NN * ψ (t • x) ^ 2)
 linear_combination mul_nonneg z (sq_nonneg (t^12*ψ (t•x)))
end
theorem main : Facts → Claim (-57.2612) ∧ ¬Claim (6.667) := by
 intro _
 --> a✝ : Facts
 unfold Claim quantity Particles.groundEnergy
 --> ⊢ -57.2612 ≤ sInf (states.energy '' {ψ | states.IsState ψ}) ∧ ¬6.667 ≤ sInf (states.energy '' {ψ | states.IsState ψ})
 have l:∀y∈states.energy '' {ψ|states.IsState ψ},(-57.2612)≤y := by rintro _ ⟨ψ,h,rfl⟩;/-> ψ : (Fin 8 → Space) → ℝ;  h : ψ ∈ {ψ | states.IsState ψ}  ⊢ -57.2612 ≤ states.energy ψ -/ exact low h
 rcases (states.energy '' {ψ|states.IsState ψ}).eq_empty_or_nonempty with h|h
 --> h : states.energy '' {ψ | states.IsState ψ} = ∅
 · rw [h];/-> ⊢ -57.2612 ≤ sInf ∅ ∧ ¬6.667 ≤ sInf ∅ -/ norm_num
 --> h : (states.energy '' {ψ | states.IsState ψ}).Nonempty
 refine ⟨le_csInf h l,not_le.2 ?_⟩
 --> ⊢ sInf (states.energy '' {ψ | states.IsState ψ}) < 6.667
 obtain ⟨_,ψ,h,_⟩:=h
 --> w✝ : ℝ;  ψ : (Fin 8 → Space) → ℝ;  h : ψ ∈ {ψ | states.IsState ψ};  right✝ : states.energy ψ = w✝
 obtain ⟨φ,a,b⟩:=upp h
 --> φ : (Fin 8 → Space) → ℝ;  a : states.IsState φ;  b : states.energy φ < 6.667
 exact (csInf_le ⟨_,l⟩ ⟨φ,a,rfl⟩).trans_lt b
```
